# Turning C₄H₁₀BBe into C₃H₁₀BLiN: bounds proved in Lean

## Problem

I want rigorous lower and upper bounds on the change in the ground-state energy of a model transition state for passing a hydrogen atom from C₃H₈ to CH₂BBe when the charge of C13 rises to 7 and the charge of Be12 falls to 3, in hartree. It keeps its 43 electrons, and no nucleus moves. The number after an element's symbol is that nucleus's place in the list, counted from 1. The Hamiltonian is the nonrelativistic Coulomb one, with fixed point nuclei, and each energy includes their repulsion. The Lean file below gives their positions in bohr. Each energy is the infimum over states of every spin.

## Result

The exact value is between -3699 and 3701.01.

## The claim in Lean 4

```lean
import Mathlib

open MeasureTheory

abbrev Space := EuclideanSpace ℝ (Fin 3)

/-- `N` quantum particles: their masses, their potential energy, and a condition on their wave function. -/
structure Particles (N : ℕ) where
  mass : Fin N → ℝ
  potential : (Fin N → Space) → ℝ
  Allowed : ((Fin N → Space) → ℝ) → Prop

def Particles.IsState {N : ℕ} (S : Particles N) (ψ : (Fin N → Space) → ℝ) : Prop :=
  ContDiff ℝ (⊤ : ℕ∞) ψ ∧ HasCompactSupport ψ ∧ S.Allowed ψ ∧ ∫ x, ψ x ^ 2 = 1

noncomputable def kinetic {N : ℕ} (mass : Fin N → ℝ) (ψ : (Fin N → Space) → ℝ)
    (x : Fin N → Space) : ℝ :=
  ∑ i, ∑ k, fderiv ℝ ψ x (Pi.single i (EuclideanSpace.single k 1)) ^ 2 / (2 * mass i)

noncomputable def Particles.energy {N : ℕ} (S : Particles N) (ψ : (Fin N → Space) → ℝ) : ℝ :=
  ∫ x, (kinetic S.mass ψ x + S.potential x * ψ x ^ 2)

noncomputable def Particles.groundEnergy {N : ℕ} (S : Particles N) : ℝ :=
  sInf (S.energy '' {ψ | S.IsState ψ})

/-- The Pauli principle for electrons, of which the first `up` have spin up and the rest spin down. -/
def Pauli {N : ℕ} (up : ℕ) (ψ : (Fin N → Space) → ℝ) : Prop :=
  ∀ i j : Fin N, i ≠ j → (i.val < up ↔ j.val < up) → ∀ x, ψ (x ∘ Equiv.swap i j) = -ψ x

/-- The Coulomb energy of electrons at `x`, among nuclei given as (charge, position). -/
noncomputable def coulomb {N : ℕ} (nuclei : List (ℝ × Space)) (x : Fin N → Space) : ℝ :=
  ∑ i, ((∑ j ∈ Finset.Iio i, 1 / ‖x i - x j‖) - (nuclei.map fun n => n.1 / ‖x i - n.2‖).sum)

/-- The Coulomb repulsion of the nuclei, with each pair counted once. -/
noncomputable def nuclearRepulsion : List (ℝ × Space) → ℝ
  | [] => 0
  | n :: rest => (rest.map fun m => n.1 * m.1 / ‖n.2 - m.2‖).sum + nuclearRepulsion rest

/-- `N` electrons, `up` of them with spin up, among fixed nuclei. -/
noncomputable def molecule (N up : ℕ) (nuclei : List (ℝ × Space)) : Particles N where
  mass _ := 1
  potential x := coulomb nuclei x + nuclearRepulsion nuclei
  Allowed := Pauli up

/-- The same particles, with a further condition on their wave function. -/
def Particles.restrict {N : ℕ} (S : Particles N) (P : ((Fin N → Space) → ℝ) → Prop) : Particles N :=
  { S with Allowed := fun ψ => S.Allowed ψ ∧ P ψ }

/-- The same particles, with `V` added to their potential energy. -/
def Particles.perturb {N : ℕ} (S : Particles N) (V : (Fin N → Space) → ℝ) : Particles N :=
  { S with potential := fun x => S.potential x + V x }

/-- The energy levels, by the min-max principle. They are counted from 0, with multiplicity. -/
noncomputable def Particles.level {N : ℕ} (S : Particles N) (k : ℕ) : ℝ :=
  sInf {E | ∃ ψ : Fin (k + 1) → (Fin N → Space) → ℝ, ∀ c : Fin (k + 1) → ℝ, ∑ a, c a ^ 2 = 1 →
    S.IsState (∑ a, c a • ψ a) ∧ S.energy (∑ a, c a • ψ a) ≤ E}

noncomputable def mean {N : ℕ} (f ψ : (Fin N → Space) → ℝ) : ℝ :=
  ∫ x, f x * ψ x ^ 2

/-- The value of `A` in the ground state, or its least value if there are several: the lower limit of
`A ψ` as the energy of `ψ` tends to the lowest. -/
noncomputable def Particles.groundValue {N : ℕ} (S : Particles N) (A : ((Fin N → Space) → ℝ) → ℝ) : ℝ :=
  sSup {a | ∃ ε > 0, ∀ ψ, S.IsState ψ → S.energy ψ ≤ S.groundEnergy + ε → a ≤ A ψ}

noncomputable def changed : List (ℝ × Space) :=
  [(6, !₂[-0.009, -0.051, -5.689]), (6, !₂[-0.028, -0.866, -2.928]), (6, !₂[0.043, 1.398, -1.151]),
   (1, !₂[-1.641, 1.128, -6.102]), (1, !₂[1.689, 1.028, -6.109]), (1, !₂[-0.061, -1.689, -6.931]),
   (1, !₂[-1.728, -1.977, -2.553]), (1, !₂[1.603, -2.077, -2.56]), (1, !₂[1.743, 2.51, -1.47]),
   (1, !₂[-1.588, 2.61, -1.464]), (1, !₂[0.025, 0.637, 1.282]), (3, !₂[-0.036, 2.069, 5.952]),
   (7, !₂[0.007, -0.125, 3.719]), (5, !₂[0.016, -2.424, 4.888]), (1, !₂[-0.07, 3.786, 7.779]),
   (1, !₂[0.019, -4.249, 6.169])]

noncomputable def nuclei : List (ℝ × Space) :=
  [(6, !₂[-0.009, -0.051, -5.689]), (6, !₂[-0.028, -0.866, -2.928]), (6, !₂[0.043, 1.398, -1.151]),
   (1, !₂[-1.641, 1.128, -6.102]), (1, !₂[1.689, 1.028, -6.109]), (1, !₂[-0.061, -1.689, -6.931]),
   (1, !₂[-1.728, -1.977, -2.553]), (1, !₂[1.603, -2.077, -2.56]), (1, !₂[1.743, 2.51, -1.47]),
   (1, !₂[-1.588, 2.61, -1.464]), (1, !₂[0.025, 0.637, 1.282]), (4, !₂[-0.036, 2.069, 5.952]),
   (6, !₂[0.007, -0.125, 3.719]), (5, !₂[0.016, -2.424, 4.888]), (1, !₂[-0.07, 3.786, 7.779]),
   (1, !₂[0.019, -4.249, 6.169])]

noncomputable def quantity : ℝ :=
  (molecule 43 22 changed).groundEnergy
    - (molecule 43 22 nuclei).groundEnergy

def Claim (bound : ℝ) : Prop :=
  bound ≤ quantity
```

No numerical facts are assumed, so `Facts` below is just `True`.

## Proof

Comments that start with `-->` or `/->` are Lean's own output: what is new in the first goal and its hypotheses before the next tactic, apart from very long entries. In them, … is a subterm that hasn't changed since that goal or hypothesis was last shown.

```lean
set_option maxHeartbeats 2000000
abbrev X := Fin 43 → Space
instance : (volume : Measure X).IsAddHaarMeasure := Measure.pi.isAddHaarMeasure _
noncomputable def vv (i : Fin 43) (k : Fin 3) : X := Pi.single i (EuclideanSpace.single k 1)
noncomputable def TT (p : X → ℝ) (i : Fin 43) := ∑ k, ∫ x, fderiv ℝ p x (vv i k)^2
lemma fat (f : ℕ → X → ℝ) (g : X → ℝ) (B : ℝ) (hi : ∀ n, Integrable (f n)) (h0 : ∀ n x, 0≤f n x)
 (ht : ∀ x, Filter.Tendsto (f · x) Filter.atTop (nhds (g x))) (hb : ∀ n, ∫ x, f n x ≤ B) : Integrable g ∧ ∫ x, g x ≤ B := by
 have m := aestronglyMeasurable_of_tendsto_ae _ (fun n => (hi n).1) (ae_of_all _ ht)
 --> m : AEStronglyMeasurable g volume
 have z : 0 ≤ᵐ[volume] g := ae_of_all _ fun x => ge_of_tendsto' (ht x) (h0 · x)
 have l : ∫⁻ x, ENNReal.ofReal (g x) ≤ ENNReal.ofReal B := by
  rw [lintegral_congr fun x => (ENNReal.tendsto_ofReal (ht x)).liminf_eq.symm]
  --> ⊢ ∫⁻ (a : X), Filter.liminf (fun a_1 => ENNReal.ofReal (f a_1 a)) Filter.atTop ≤ ENNReal.ofReal B
  refine (lintegral_liminf_le' fun n => (hi n).aemeasurable.ennreal_ofReal).trans (Filter.liminf_le_of_frequently_le' (.of_forall fun n => ?_))
  --> n : ℕ  ⊢ ∫⁻ (a : X), ENNReal.ofReal (f n a) ∂volume ≤ ENNReal.ofReal B
  rw [← ofReal_integral_eq_lintegral_ofReal (hi n) (ae_of_all _ (h0 n))]
  --> ⊢ ENNReal.ofReal (∫ (x : X), f n x ∂volume) ≤ ENNReal.ofReal B
  exact ENNReal.ofReal_le_ofReal (hb n)
 refine ⟨⟨m,(hasFiniteIntegral_iff_ofReal z).2 (l.trans_lt (by simp))⟩,?_⟩
 --> ⊢ ∫ (x : X), g x ≤ B
 rw [integral_eq_lintegral_of_nonneg_ae z m]
 --> ⊢ (∫⁻ (a : X), ENNReal.ofReal (g a)).toReal ≤ B
 exact ENNReal.toReal_le_of_le_ofReal ((integral_nonneg (h0 0)).trans (hb 0)) l
def St (p : X → ℝ) := (molecule 43 22 []).IsState p
noncomputable def W (L : List (ℝ × Space)) (p : X → ℝ) (i : Fin 43) (x : X) := (L.map fun n => n.1/‖x i-n.2‖).sum*p x^2
noncomputable def A (p : X → ℝ) (c : Space) := ∑ i, ∫ x : X, 1/‖x i-c‖*p x^2
noncomputable def R (p : X → ℝ) := ∑ i, ∑ j ∈ Finset.Iio i, ∫ x : X, 1/‖x i-x j‖*p x^2
noncomputable def El (L : List (ℝ × Space)) (p : X → ℝ) := (∑ i, TT p i)/2+R p-(L.map fun n => n.1*A p n.2).sum
lemma A0 (p c) : 0≤A p c := by unfold A; positivity
section
variable {p : X → ℝ} (h : St p)
include h
lemma ii {f : X → ℝ} (c : Continuous f) : Integrable fun x => f x*p x^2 := by
 have := h.1.continuous
 --> this : Continuous p
 simp only [sq]
 --> ⊢ Integrable (fun x => f x * (p x * p x)) volume
 exact Continuous.integrable_of_hasCompactSupport (by fun_prop) h.2.1.mul_left.mul_left
lemma cd (v) : Continuous fun x => fderiv ℝ p x v := (h.1.continuous_fderiv (by simp)).clm_apply continuous_const
lemma di (v) : Integrable fun x => fderiv ℝ p x v^2 := by
 simp only [sq]
 --> ⊢ Integrable (fun x => (fderiv ℝ p x) v * (fderiv ℝ p x) v) volume
 exact ((cd h v).mul (cd h v)).integrable_of_hasCompactSupport (h.2.1.fderiv_apply ℝ v).mul_left
lemma ibp (v) (f g : X → ℝ) (c : Continuous f) (d : Continuous g) (e : ∀ x, HasLineDerivAt ℝ f (g x) x v) :
 ∫ x, (86*g x-7396*f x^2)*p x^2 ≤ ∫ x, fderiv ℝ p x v^2 := by
 have j : Integrable fun x => f x*(2*fderiv ℝ p x v*p x) :=
  (c.mul ((continuous_const.mul (cd h v)).mul h.1.continuous)).integrable_of_hasCompactSupport h.2.1.mul_left.mul_left
 have b := integral_bilinear_hasLineDerivAt_right_eq_neg_left_of_integrable (μ:=volume) (B:=ContinuousLinearMap.mul ℝ ℝ) (f:=f) (f':=g) (g:=fun x => p x^2) (g':=fun x => 2*fderiv ℝ p x v*p x) (v:=v) (ii h d) j (ii h c) (fun x _ => e x) (fun x _ => by
  --> x : X;  x✝ : x ∈ tsupport f  ⊢ HasLineDerivAt ℝ (fun x => p x ^ 2) (2 * (fderiv ℝ p x) v * p x) x v
  refine (HasDerivAt.fun_pow ((h.1.differentiable (by simp) x).hasFDerivAt.hasLineDerivAt v) 2).congr_deriv ?_
  --> ⊢ ↑2 * p (x + 0 • v) ^ (2 - 1) * (fderiv ℝ p x) v = 2 * (fderiv ℝ p x) v * p x
  simp; /-> ⊢ 2 * p x * (fderiv ℝ p x) v = 2 * (fderiv ℝ p x) v * p x -/ ring)
 --> b : ∫ (x : X), ((ContinuousLinearMap.mul ℝ ℝ) (f x)) (2 * (fderiv ℝ p x) v * p x) = -∫ (x : X), ((ContinuousLinearMap.mul ℝ ℝ) (g x)) (p x ^ 2)
 have m := integral_mono (ii h (f:=fun x => 86*g x-7396*f x^2) (by fun_prop)) ((di h v).add ((j.add (ii h d)).const_mul 86)) (fun x => by
  --> x : X
  --> ⊢ … ≤ ((fun x => (fderiv ℝ p x) v ^ 2) + fun x => 86 * ((fun x => f x * (2 * (fderiv ℝ p x) v * p x)) + fun x => g x * p x ^ 2) x) x
  simp only [Pi.add_apply]; /-> ⊢ … ≤ (fderiv ℝ p x) v ^ 2 + 86 * (f x * (2 * (fderiv ℝ p x) v * p x) + g x * p x ^ 2) -/ nlinarith [sq_nonneg (fderiv ℝ p x v+86*f x*p x)])
 --> m : ∫ (x : X), (86 * g x - 7396 * f x ^ 2) * p x ^ 2 ≤ ∫ (x : X), ((fun x => (fderiv ℝ p x) v ^ 2) + fun x => 86 * ((fun x => f x * (2 * (fderiv ℝ p x) v * p x)) + fun x => g x * p x ^ 2) x) x
 rw [integral_add' (di h v) ((j.add (ii h d)).const_mul 86),integral_const_mul,integral_add' j (ii h d)] at m
 --> m : … ≤ (∫ (a : X), (fderiv ℝ p a) v ^ 2) + 86 * ((∫ (a : X), f a * (2 * (fderiv ℝ p a) v * p a)) + ∫ (a : X), g a * p a ^ 2)
 simp only [ContinuousLinearMap.mul_apply'] at b
 --> b : ∫ (x : X), f x * (2 * (fderiv ℝ p x) v * p x) = -∫ (x : X), g x * p x ^ 2
 linarith
lemma hy (i) (u : X → Space) (c : Continuous u) (e : ∀ x k (t:ℝ), u (x+t•vv i k)=u x+t•EuclideanSpace.single k 1) :
 Integrable (fun x => 1/‖u x‖*p x^2) ∧ ∫ x, 1/‖u x‖*p x^2 ≤ TT p i/172+43 := by
 let s (n:ℕ) x := √(‖u x‖^2+1/(n+1))
 have s0 n x : 0<s n x := by positivity
 have sc n : Continuous (s n) := by fun_prop
 have cc n : Continuous fun x => ‖u x‖^2/s n x^3 := by fun_prop (disch := intros; /-> x✝ : X  ⊢ s n x✝ ^ 3 ≠ 0 -/ positivity)
 refine fat (fun n x => ‖u x‖^2/s n x^3*p x^2) _ _ (fun n => ii h (cc n)) (by intros; positivity) (fun x => ?_) fun n => ?_
 --> x : X
 --> ⊢ Filter.Tendsto (fun x_1 => ‖u x‖ ^ 2 / s x_1 x ^ 3 * p x ^ 2) Filter.atTop (nhds (1 / ‖u x‖ * p x ^ 2))
 · by_cases z : ‖u x‖=0
   --> z : ‖u x‖ = 0
   · simp [z]
   --> z : ¬‖u x‖ = 0
   have t := ((tendsto_one_div_add_atTop_nhds_zero_nat (𝕜:=ℝ)).const_add (‖u x‖^2)).sqrt
   --> t : Filter.Tendsto (fun x_1 => √(‖u x‖ ^ 2 + 1 / (↑x_1 + 1))) Filter.atTop (nhds √(‖u x‖ ^ 2 + 0))
   rw [add_zero,Real.sqrt_sq (norm_nonneg _)] at t
   --> t : Filter.Tendsto (fun x_1 => √(‖u x‖ ^ 2 + 1 / (↑x_1 + 1))) Filter.atTop (nhds ‖u x‖)
   rw [show 1/‖u x‖=‖u x‖^2/‖u x‖^3 by field_simp]
   --> ⊢ Filter.Tendsto … Filter.atTop (nhds (‖u x‖ ^ 2 / ‖u x‖ ^ 3 * p x ^ 2))
   exact (tendsto_const_nhds.div (t.pow 3) (pow_ne_zero _ z)).mul_const _
 --> n : ℕ  ⊢ ∫ (x : X), ‖u x‖ ^ 2 / s n x ^ 3 * p x ^ 2 ≤ TT p i / 172 + 43
 let f k x := u x k/s n x
 let g k x := 1/s n x-u x k^2/s n x^3
 have fc k : Continuous (f k) := by unfold f; /-> ⊢ Continuous fun x => (u x).ofLp k / s n x -/ fun_prop (disch := intros; /-> x✝ : X  ⊢ s n x✝ ≠ 0 -/ positivity)
 have gc k : Continuous (g k) := by unfold g; /-> ⊢ Continuous fun x => 1 / s n x - (u x).ofLp k ^ 2 / s n x ^ 3 -/ fun_prop (disch := intros; positivity)
 have b : _ ≤ TT p i := Finset.sum_le_sum fun k _ => ibp h (vv i k) _ _ (fc k) (gc k) fun x => by
  --> k : Fin 3;  x✝ : k ∈ Finset.univ;  x : X  ⊢ HasLineDerivAt ℝ (f k) (g k x) x (vv i k)
  have a := (((((hasDerivAt_id' (0:ℝ)).smul_const (EuclideanSpace.single k (1:ℝ))).const_add (u x)).norm_sq).add_const (1/((n:ℝ)+1))).sqrt (by positivity)
  --> a : HasDerivAt (fun y => √(‖u x + y • EuclideanSpace.single k 1‖ ^ 2 + 1 / (↑n + 1))) (2 * inner ℝ (u x + 0 • EuclideanSpace.single k 1) (1 • EuclideanSpace.single k 1) / (2 * √(‖u x + 0 • EuclideanSpace.single k 1‖ ^ 2 + 1 / (↑n + 1)))) 0
  have b := ((hasDerivAt_id' (0:ℝ)).const_add (u x k)).fun_div a (by positivity)
  --> b : HasDerivAt (fun y => ((u x).ofLp k + y) / √(‖u x + y • EuclideanSpace.single k 1‖ ^ 2 + 1 / (↑n + 1))) ((1 * √(‖u x + 0 • EuclideanSpace.single k 1‖ ^ 2 + 1 / (↑n + 1)) - ((u x).ofLp k + 0) * (2 * inner ℝ (u x + 0 • EuclideanSpace.single k 1) (1 • EuclideanSpace.single k 1) / (2 * √(‖u x + 0 • EuclideanSpace.single k 1‖ ^ 2 + 1 / (↑n + 1))))) / √(‖u x + 0 • EuclideanSpace.single k 1‖ ^ 2 + 1 / (↑n + 1)) ^ 2) 0
  refine (b.congr_deriv ?_).congr_of_eventuallyEq (.of_forall fun t => by simp [f,s,e])
  --> ⊢ (1 * √(‖u x + 0 • EuclideanSpace.single k 1‖ ^ 2 + 1 / (↑n + 1)) - ((u x).ofLp k + 0) * (2 * inner ℝ (u x + 0 • EuclideanSpace.single k 1) (1 • EuclideanSpace.single k 1) / (2 * √(‖u x + 0 • EuclideanSpace.single k 1‖ ^ 2 + 1 / (↑n + 1))))) / √(‖u x + 0 • EuclideanSpace.single k 1‖ ^ 2 + 1 / (↑n + 1)) ^ 2 = g k x
  simp only [zero_smul,add_zero,one_smul]
  --> ⊢ (1 * √(‖u x‖ ^ 2 + 1 / (↑n + 1)) - (u x).ofLp k * (2 * inner ℝ (u x) (EuclideanSpace.single k 1) / (2 * √(‖u x‖ ^ 2 + 1 / (↑n + 1))))) / √(‖u x‖ ^ 2 + 1 / (↑n + 1)) ^ 2 = g k x
  rw [show √(‖u x‖^2+1/(n+1))=s n x from rfl]
  --> ⊢ (1 * s n x - (u x).ofLp k * (2 * inner ℝ (u x) (EuclideanSpace.single k 1) / (2 * s n x))) / s n x ^ 2 = g k x
  have := s0 n x
  --> this : 0 < s n x
  simp [g,EuclideanSpace.inner_single_right]
  --> ⊢ (s n x - (u x).ofLp k * (2 * (u x).ofLp k / (2 * s n x))) / s n x ^ 2 = (s n x)⁻¹ - (u x).ofLp k ^ 2 / s n x ^ 3
  field_simp
 --> b : ∑ i, ∫ (x : X), (86 * g i x - 7396 * f i x ^ 2) * p x ^ 2 ≤ TT p i
 have j k := ii h (f:=fun x => 86*g k x-7396*f k x^2) (by fun_prop)
 --> j : ∀ (k : Fin 3), Integrable (fun x => (86 * g k x - 7396 * f k x ^ 2) * p x ^ 2) volume
 rw [← integral_finset_sum _ fun k _ => j k] at b
 --> b : ∫ (a : X), ∑ i, (86 * g i a - 7396 * f i a ^ 2) * p a ^ 2 ≤ TT p i
 have a := (ii h (cc n)).const_mul 172
 --> a : Integrable (fun x => 172 * (‖u x‖ ^ 2 / s n x ^ 3 * p x ^ 2)) volume
 have d := ii h (continuous_const (y:=7396))
 --> d : Integrable (fun x => 7396 * p x ^ 2) volume
 have m := (integral_mono (a.sub d) (integrable_finset_sum _ fun k _ => j k) fun x => by
  --> x : X
  --> ⊢ ((fun x => 172 * (‖u x‖ ^ 2 / s n x ^ 3 * p x ^ 2)) - fun x => 7396 * p x ^ 2) x ≤ ∑ i, (86 * g i x - 7396 * f i x ^ 2) * p x ^ 2
  simp only [Pi.sub_apply]
  --> ⊢ … - 7396 * p x ^ 2 ≤ ∑ x_1, (86 * g x_1 x - 7396 * f x_1 x ^ 2) * p x ^ 2
  rw [← Finset.sum_mul,← mul_assoc,← sub_mul]
  --> ⊢ (172 * (‖u x‖ ^ 2 / s n x ^ 3) - 7396) * p x ^ 2 ≤ (∑ i, (86 * g i x - 7396 * f i x ^ 2)) * p x ^ 2
  refine mul_le_mul_of_nonneg_right ?_ (sq_nonneg _)
  --> ⊢ 172 * (‖u x‖ ^ 2 / s n x ^ 3) - 7396 ≤ ∑ i, (86 * g i x - 7396 * f i x ^ 2)
  have l : ‖u x‖^2/s n x^2≤1 := by
   rw [div_le_one (by positivity),Real.sq_sqrt (by positivity)]; simp; /-> ⊢ 0 ≤ ↑n + 1 -/ positivity
  have m := div_le_div_of_nonneg_right l (s0 n x).le
  --> m : ‖u x‖ ^ 2 / s n x ^ 2 / s n x ≤ 1 / s n x
  simp only [f,g,EuclideanSpace.real_norm_sq_eq,Fin.sum_univ_three] at l m ⊢
  --> l : ((u x).ofLp 0 ^ 2 + (u x).ofLp 1 ^ 2 + (u x).ofLp 2 ^ 2) / s n x ^ 2 ≤ 1
  --> m : ((u x).ofLp 0 ^ 2 + (u x).ofLp 1 ^ 2 + (u x).ofLp 2 ^ 2) / s n x ^ 2 / s n x ≤ 1 / s n x
  --> ⊢ 172 * (((u x).ofLp 0 ^ 2 + (u x).ofLp 1 ^ 2 + (u x).ofLp 2 ^ 2) / s n x ^ 3) - 7396 ≤ 86 * (1 / s n x - (u x).ofLp 0 ^ 2 / s n x ^ 3) - 7396 * ((u x).ofLp 0 / s n x) ^ 2 + (86 * (1 / s n x - (u x).ofLp 1 ^ 2 / s n x ^ 3) - 7396 * ((u x).ofLp 1 / s n x) ^ 2) + (86 * (1 / s n x - (u x).ofLp 2 ^ 2 / s n x ^ 3) - 7396 * ((u x).ofLp 2 / s n x) ^ 2)
  linear_combination 7396*l+258*m).trans b
 --> m : ∫ (x : X), ((fun x => 172 * (‖u x‖ ^ 2 / s n x ^ 3 * p x ^ 2)) - fun x => 7396 * p x ^ 2) x ≤ TT p i
 rw [integral_sub' a d,integral_const_mul,integral_const_mul,h.2.2.2] at m
 --> m : (172 * ∫ (a : X), ‖u a‖ ^ 2 / s n a ^ 3 * p a ^ 2) - 7396 * 1 ≤ TT p i
 linarith
lemma hn (i) (c : Space) : Integrable (fun x : X => 1/‖x i-c‖*p x^2) ∧ ∫ x : X, 1/‖x i-c‖*p x^2 ≤ TT p i/172+43 :=
 hy h i _ (by fun_prop) (by intros; simp [vv]; /-> x✝ : X;  k✝ : Fin 3;  t✝ : ℝ  ⊢ x✝ i + t✝ • EuclideanSpace.single k✝ 1 - c = x✝ i - c + t✝ • EuclideanSpace.single k✝ 1 -/ abel)
lemma A1 (c) : A p c ≤ (∑ i, TT p i)/172+1849 := by
 refine (Finset.sum_le_sum fun i _ => (hn h i c).2).trans ?_
 --> ⊢ ∑ i, (TT p i / 172 + 43) ≤ (∑ i, TT p i) / 172 + 1849
 norm_num [Finset.sum_add_distrib,Finset.sum_div]
lemma en (L) : (molecule 43 22 L).energy p=El L p+nuclearRepulsion L := by
 let I (f : X → ℝ) (a : ℝ) := Integrable f ∧ ∫ x, f x=a
 have ad {f g a b} (x : I f a) (y : I g b) : I (fun x => f x+g x) (a+b) := ⟨x.1.add y.1,by rw [integral_add x.1 y.1,x.2,y.2]⟩
 have mu {f a} (c) (x : I f a) : I (fun x => c*f x) (c*a) := ⟨x.1.const_mul c,by rw [integral_const_mul,x.2]⟩
 have su {n} (s : Finset (Fin n)) {f : Fin n → X → ℝ} {a : Fin n → ℝ} (x : ∀ i∈s, I (f i) (a i)) : I (fun x => ∑ i∈s, f i x) (∑ i∈s, a i) :=
  ⟨integrable_finset_sum _ fun i m => (x i m).1,(integral_finset_sum _ fun i m => (x i m).1).trans (Finset.sum_congr rfl fun i m => (x i m).2)⟩
 have o {f} (x : Integrable f) : I f (∫ x, f x) := ⟨x,rfl⟩
 have w : I (fun x => ∑ i, W L p i x) (L.map fun n => n.1*A p n.2).sum := by
  induction L with
  --> ⊢ I (fun x => ∑ i, W [] p i x) (List.map (fun n => n.1 * A p n.2) []).sum
  | nil => simp [I,W]
  --> n : ℝ × Space;  z : I (fun x => ∑ i, W L p i x) (List.map (fun n => n.1 * A p n.2) L).sum
  --> ⊢ I (fun x => ∑ i, W (n :: L) p i x) (List.map (fun n => n.1 * A p n.2) (n :: L)).sum
  | cons n L z => simpa [W,A,add_mul,Finset.sum_add_distrib,Finset.mul_sum,div_eq_mul_inv,mul_assoc] using ad (mu n.1 (su .univ fun i _ => o (hn h i n.2).1)) z
 have r := su .univ fun i _ => su (.Iio i) fun j m => o (hy h i (fun x => x i-x j) (by fun_prop) (by intros; simp [vv,(Finset.mem_Iio.1 m).ne]; abel)).1
 --> r : I (fun x => ∑ i, ∑ i_1 < i, 1 / ‖x i - x i_1‖ * p x ^ 2) (∑ i, ∑ i_1 < i, ∫ (x : X), 1 / ‖x i - x i_1‖ * p x ^ 2)
 have t := su .univ fun i _ => su .univ fun k _ => o (di h (vv i k))
 --> t : I (fun x => ∑ i, ∑ i_1, (fderiv ℝ p x) (vv i i_1) ^ 2) (∑ i, ∑ i_1, ∫ (x : X), (fderiv ℝ p x) (vv i i_1) ^ 2)
 refine Eq.trans ?_ ((ad (ad (ad (mu (1/2) t) r) (mu (-1) w)) (o (ii h (continuous_const (y:=nuclearRepulsion L))))).2.trans ?_)
 --> ⊢ (molecule 43 22 L).energy p = ∫ (x : X), (fun x => 1 / 2 * ∑ i, ∑ i_1, (fderiv ℝ p x) (vv i i_1) ^ 2 + ∑ i, ∑ i_1 < i, 1 / ‖x i - x i_1‖ * p x ^ 2 + -1 * ∑ i, W L p i x + nuclearRepulsion L * p x ^ 2) x
 · refine integral_congr_ae (ae_of_all _ fun x => ?_)
   --> x : Fin 43 → Space
   --> ⊢ (fun x => kinetic (molecule 43 22 L).mass p x + (molecule 43 22 L).potential x * p x ^ 2) x = …
   simp only [molecule,kinetic,coulomb,W,vv,← Finset.sum_mul,← Finset.sum_div,Finset.sum_sub_distrib]; ring
 --> ⊢ ((1 / 2 * ∑ i, ∑ i_1, ∫ (x : X), (fderiv ℝ p x) (vv i i_1) ^ 2) + ∑ i, ∑ i_1 < i, ∫ (x : X), 1 / ‖x i - x i_1‖ * p x ^ 2) + -1 * (List.map (fun n => n.1 * A p n.2) L).sum + ∫ (x : X), nuclearRepulsion L * p x ^ 2 = El L p + nuclearRepulsion L
 rw [integral_const_mul,h.2.2.2]; unfold El TT R; /-> ⊢ … + nuclearRepulsion L * 1 = ((∑ i, ∑ k, ∫ (x : X), (fderiv ℝ p x) (vv i k) ^ 2) / 2 + ∑ i, ∑ j < i, ∫ (x : X), 1 / ‖x i - x j‖ * p x ^ 2) - (List.map (fun n => n.1 * A p n.2) L).sum + nuclearRepulsion L -/ ring
lemma dil (s:ℝ) (z:0<s) : ∃ q, St q ∧ El [] q=s^2*((∑ i, TT p i)/2)+s*R p := by
 obtain ⟨c,hc⟩ : ∃ c:ℝ, c^2=s^Module.finrank ℝ X := ⟨_,Real.sq_sqrt (by positivity)⟩
 have k (f g : X → ℝ) (a:ℝ) (e : ∀ x, g x=a*(c^2*f (s•x))) : ∫ x, g x=a*∫ x, f x := by
  simp only [e,integral_const_mul]
  --> ⊢ a * (c ^ 2 * ∫ (a : X), f (s • a)) = a * ∫ (x : X), f x
  rw [Measure.integral_comp_smul_of_nonneg volume f s (hR:=z.le),hc,smul_eq_mul,mul_inv_cancel_left₀ (by positivity)]
 let q (x:X) := c*p (s•x)
 have d : ContDiff ℝ (⊤:ℕ∞) fun x:X => p (s•x) := h.1.comp (contDiff_const_smul s)
 have t i : TT q i=s^2*TT p i := by
  simp only [TT,Finset.mul_sum]
  --> ⊢ ∑ k, ∫ (x : X), (fderiv ℝ q x) (vv i k) ^ 2 = ∑ i_1, s ^ 2 * ∫ (x : X), (fderiv ℝ p x) (vv i i_1) ^ 2
  refine Finset.sum_congr rfl fun j _ => k _ _ _ fun x => ?_
  --> j : Fin 3;  x✝ : j ∈ Finset.univ;  x : X
  --> ⊢ (fderiv ℝ q x) (vv i j) ^ 2 = s ^ 2 * (c ^ 2 * (fderiv ℝ p (s • x)) (vv i j) ^ 2)
  rw [fderiv_const_mul (d.differentiable (by simp) x),fderiv_comp_smul]
  --> ⊢ (c • s • fderiv ℝ p (s • x)) (vv i j) ^ 2 = s ^ 2 * (c ^ 2 * (fderiv ℝ p (s • x)) (vv i j) ^ 2)
  simp; /-> ⊢ (c * (s * (fderiv ℝ p (s • x)) (vv i j))) ^ 2 = s ^ 2 * (c ^ 2 * (fderiv ℝ p (s • x)) (vv i j) ^ 2) -/ ring
 have r : R q=s*R p := by
  simp only [R,Finset.mul_sum]
  --> ⊢ ∑ i, ∑ j < i, ∫ (x : X), 1 / ‖x i - x j‖ * q x ^ 2 = ∑ x, ∑ i < x, s * ∫ (x_1 : X), 1 / ‖x_1 x - x_1 i‖ * p x_1 ^ 2
  refine Finset.sum_congr rfl fun i _ => Finset.sum_congr rfl fun j _ => k _ _ _ fun x => ?_
  --> i : Fin 43;  x✝¹ : i ∈ Finset.univ;  j : Fin 43;  x✝ : j ∈ Finset.Iio i;  x : X
  --> ⊢ 1 / ‖x i - x j‖ * q x ^ 2 = s * (c ^ 2 * (1 / ‖(s • x) i - (s • x) j‖ * p (s • x) ^ 2))
  simp only [q,Pi.smul_apply,← smul_sub,norm_smul,Real.norm_of_nonneg z.le]; /-> ⊢ 1 / ‖x i - x j‖ * (c * p (s • x)) ^ 2 = s * (c ^ 2 * (1 / (s * ‖x i - x j‖) * p (s • x) ^ 2)) -/ field_simp
 refine ⟨q,⟨contDiff_const.mul d,(h.2.1.comp_smul z.ne').mul_left,fun i j a b x => ?_,?_⟩,?_⟩
 --> i j : Fin 43;  a : i ≠ j;  b : ↑i < 22 ↔ ↑j < 22;  x : Fin 43 → Space
 --> ⊢ q (x ∘ ⇑(Equiv.swap i j)) = -q x
 · exact (congrArg (c*·) (h.2.2.1 i j a b (s•x))).trans (mul_neg _ _)
 --> ⊢ ∫ (x : Fin 43 → Space), q x ^ 2 = 1
 · rw [k (fun x => p x^2) _ 1 (fun x => by simp [q,mul_pow]),h.2.2.2,one_mul]
 --> ⊢ El [] q = s ^ 2 * ((∑ i, TT p i) / 2) + s * R p
 simp [El,t,r,← Finset.mul_sum,mul_div_assoc]
lemma low : ∃ q, St q ∧ El [] q<0.1 := by
 have c : Continuous fun s:ℝ => s^2*((∑ i, TT p i)/2)+s*R p := by fun_prop
 obtain ⟨s,z,l⟩ := ((c.tendsto 0).eventually_lt_const (u:=0.1) (by norm_num)).exists_gt
 --> s : ℝ;  z : 0 < s;  l : s ^ 2 * ((∑ i, TT p i) / 2) + s * R p < 0.1
 obtain ⟨q,a,b⟩ := dil h s z
 --> q : X → ℝ;  a : St q;  b : El [] q = s ^ 2 * ((∑ i, TT p i) / 2) + s * R p
 exact ⟨q,a,b.trans_lt l⟩
end
lemma cmpI (S T : Set ℝ) (a b:ℝ) (ha:0≤a) (hb:0≤b) (f:∀ x∈S,∃ y∈T,y≤x+a) (g:∀ x∈T,∃ y∈S,y≤x+b) : sInf T≤ sInf S+a := by
 by_cases n : S.Nonempty
 --> n : S.Nonempty
 · by_cases d : BddBelow T
   --> d : BddBelow T
   · have : sInf T-a≤ sInf S := le_csInf n fun x m => by
      --> x : ℝ;  m : x ∈ S  ⊢ sInf T - a ≤ x
      obtain ⟨y,u,v⟩ := f x m
      --> y : ℝ;  u : y ∈ T;  v : y ≤ x + a
      linarith [csInf_le d u]
     linarith
   --> d : ¬BddBelow T
   have e : ¬BddBelow S := fun ⟨l,w⟩ => d ⟨l-b,fun x m => by obtain ⟨y,u,v⟩ := g x m; /-> x✝ : BddBelow S;  l : ℝ;  w : l ∈ lowerBounds S;  x : ℝ;  m : x ∈ T;  y : ℝ;  u : y ∈ S;  v : y ≤ x + b  ⊢ l - b ≤ x -/ linarith [w u]⟩
   simpa [Real.sInf_of_not_bddBelow d,Real.sInf_of_not_bddBelow e]
 --> n : ¬S.Nonempty
 obtain rfl := Set.not_nonempty_iff_eq_empty.1 n
 --> f : ∀ x ∈ ∅, ∃ y ∈ T, y ≤ x + a;  g : ∀ x ∈ T, ∃ y ∈ ∅, y ≤ x + b;  n : ¬∅.Nonempty
 --> ⊢ sInf T ≤ sInf ∅ + a
 have : T=∅ := by ext x; /-> x : ℝ  ⊢ x ∈ T ↔ x ∈ ∅ -/ simpa using g x
 simpa [this]
lemma nr (a b c d e f:ℝ) : ‖(!₂[a,b,c]:Space)-!₂[d,e,f]‖=√((a-d)^2+(b-e)^2+(c-f)^2) := by
 simp [EuclideanSpace.norm_eq,Fin.sum_univ_three]
lemma nu : 0≤nuclearRepulsion changed-nuclearRepulsion nuclei ∧ nuclearRepulsion changed-nuclearRepulsion nuclei≤2 := by
 obtain ⟨_,_⟩ : 84/1000≤‖(!₂[-0.009, -0.051, -5.689]:Space)-(!₂[-0.036, 2.069, 5.952]:Space)‖⁻¹ ∧ ‖(!₂[-0.009, -0.051, -5.689]:Space)-(!₂[-0.036, 2.069, 5.952]:Space)‖⁻¹≤85/1000 := by
  rw [nr,← Real.sqrt_inv,Real.sqrt_le_iff,Real.le_sqrt'] <;> norm_num
 obtain ⟨_,_⟩ : 106/1000≤‖(!₂[-0.028, -0.866, -2.928]:Space)-(!₂[-0.036, 2.069, 5.952]:Space)‖⁻¹ ∧ ‖(!₂[-0.028, -0.866, -2.928]:Space)-(!₂[-0.036, 2.069, 5.952]:Space)‖⁻¹≤107/1000 := by
  rw [nr,← Real.sqrt_inv,Real.sqrt_le_iff,Real.le_sqrt'] <;> norm_num
 obtain ⟨_,_⟩ : 140/1000≤‖(!₂[0.043, 1.398, -1.151]:Space)-(!₂[-0.036, 2.069, 5.952]:Space)‖⁻¹ ∧ ‖(!₂[0.043, 1.398, -1.151]:Space)-(!₂[-0.036, 2.069, 5.952]:Space)‖⁻¹≤141/1000 := by
  rw [nr,← Real.sqrt_inv,Real.sqrt_le_iff,Real.le_sqrt'] <;> norm_num
 obtain ⟨_,_⟩ : 81/1000≤‖(!₂[-1.641, 1.128, -6.102]:Space)-(!₂[-0.036, 2.069, 5.952]:Space)‖⁻¹ ∧ ‖(!₂[-1.641, 1.128, -6.102]:Space)-(!₂[-0.036, 2.069, 5.952]:Space)‖⁻¹≤82/1000 := by
  rw [nr,← Real.sqrt_inv,Real.sqrt_le_iff,Real.le_sqrt'] <;> norm_num
 obtain ⟨_,_⟩ : 81/1000≤‖(!₂[1.689, 1.028, -6.109]:Space)-(!₂[-0.036, 2.069, 5.952]:Space)‖⁻¹ ∧ ‖(!₂[1.689, 1.028, -6.109]:Space)-(!₂[-0.036, 2.069, 5.952]:Space)‖⁻¹≤82/1000 := by
  … (48 more lines like those above)
  rw [nr,← Real.sqrt_inv,Real.sqrt_le_iff,Real.le_sqrt'] <;> norm_num
 simp only [changed,nuclei,nuclearRepulsion,List.map_cons,List.map_nil,List.sum_cons,List.sum_nil,div_eq_mul_inv]
 constructor <;> linarith
lemma cnuclei : ∀ x∈(molecule 43 22 nuclei).energy '' setOf St, ∃ y∈(molecule 43 22 changed).energy '' setOf St, y≤x+3701 := by
 have k q (h:St q) : El nuclei q≤El [] q ∧ (El nuclei q≤0.1 → El changed q≤El nuclei q+3699) := by
  have : 0≤R q := by unfold R; positivity
  have := A0 q (!₂[-0.009, -0.051, -5.689]:Space)
  have := A1 h (!₂[-0.009, -0.051, -5.689]:Space)
  have := A0 q (!₂[-0.028, -0.866, -2.928]:Space)
  have := A1 h (!₂[-0.028, -0.866, -2.928]:Space)
  have := A0 q (!₂[0.043, 1.398, -1.151]:Space)
  have := A1 h (!₂[0.043, 1.398, -1.151]:Space)
  have := A0 q (!₂[-1.641, 1.128, -6.102]:Space)
  have := A1 h (!₂[-1.641, 1.128, -6.102]:Space)
  have := A0 q (!₂[1.689, 1.028, -6.109]:Space)
  … (22 more lines like those above)
  have := A1 h (!₂[0.019, -4.249, 6.169]:Space)
  simp only [El,nuclei,changed,List.map_cons,List.map_nil,List.sum_cons,List.sum_nil]
  exact ⟨by linarith,fun _ => by linarith⟩
 rintro _ ⟨p,h,rfl⟩
 by_cases l : El nuclei p≤0.1
 · exact ⟨_,⟨p,h,rfl⟩,by rw [en h,en h]; linarith [(k p h).2 l,nu.1,nu.2]⟩
 obtain ⟨q,a,b⟩ := low h
 obtain ⟨c,d⟩ := k q a
 exact ⟨_,⟨q,a,rfl⟩,by rw [en h,en a]; linarith [d (by linarith),nu.1,nu.2]⟩
lemma cchanged : ∀ x∈(molecule 43 22 changed).energy '' setOf St, ∃ y∈(molecule 43 22 nuclei).energy '' setOf St, y≤x+3699 := …  -- left out, as it's much like another proof
theorem main : Facts → Claim (-3699) ∧ ¬Claim (3701.01) := by
 have a : (molecule 43 22 changed).groundEnergy≤(molecule 43 22 nuclei).groundEnergy+3701 := cmpI _ _ _ _ (by simp) (by simp) cnuclei cchanged
 have b : (molecule 43 22 nuclei).groundEnergy≤(molecule 43 22 changed).groundEnergy+3699 := cmpI _ _ _ _ (by simp) (by simp) cchanged cnuclei
 unfold Claim quantity
 --> ⊢ Facts → -3699 ≤ (molecule 43 22 changed).groundEnergy - (molecule 43 22 nuclei).groundEnergy ∧ ¬3701.01 ≤ (molecule 43 22 changed).groundEnergy - (molecule 43 22 nuclei).groundEnergy
 exact fun _ => ⟨by linarith,fun _ => by linarith⟩
```
